# Pd³⁹⁺: beta decay: bounds proved in Lean

## Problem

I want rigorous lower and upper bounds on the probability that a sudden change of nuclear charge, as in beta decay, leaves the electrons unexcited in the palladium ion Pd³⁹⁺. The charge of the nucleus goes from 46 to 47, and nothing else changes. The probability is the squared overlap of the lowest states of total spin 3/2 before and after. The Hamiltonian is the nonrelativistic Coulomb one, with a fixed point nucleus.

## Result

The exact value is between 0 and 0.9999995001.

## The claim in Lean 4

```lean
import Mathlib

open MeasureTheory

abbrev Space := EuclideanSpace ℝ (Fin 3)

/-- `N` quantum particles: their masses, their potential energy, and a condition on their wave function. -/
structure Particles (N : ℕ) where
  mass : Fin N → ℝ
  potential : (Fin N → Space) → ℝ
  Allowed : ((Fin N → Space) → ℝ) → Prop

def Particles.IsState {N : ℕ} (S : Particles N) (ψ : (Fin N → Space) → ℝ) : Prop :=
  ContDiff ℝ (⊤ : ℕ∞) ψ ∧ HasCompactSupport ψ ∧ S.Allowed ψ ∧ ∫ x, ψ x ^ 2 = 1

noncomputable def kinetic {N : ℕ} (mass : Fin N → ℝ) (ψ : (Fin N → Space) → ℝ)
    (x : Fin N → Space) : ℝ :=
  ∑ i, ∑ k, fderiv ℝ ψ x (Pi.single i (EuclideanSpace.single k 1)) ^ 2 / (2 * mass i)

noncomputable def Particles.energy {N : ℕ} (S : Particles N) (ψ : (Fin N → Space) → ℝ) : ℝ :=
  ∫ x, (kinetic S.mass ψ x + S.potential x * ψ x ^ 2)

noncomputable def Particles.groundEnergy {N : ℕ} (S : Particles N) : ℝ :=
  sInf (S.energy '' {ψ | S.IsState ψ})

/-- The Pauli principle for electrons, of which the first `up` have spin up and the rest spin down. -/
def Pauli {N : ℕ} (up : ℕ) (ψ : (Fin N → Space) → ℝ) : Prop :=
  ∀ i j : Fin N, i ≠ j → (i.val < up ↔ j.val < up) → ∀ x, ψ (x ∘ Equiv.swap i j) = -ψ x

/-- The Coulomb energy of electrons at `x`, among nuclei given as (charge, position). -/
noncomputable def coulomb {N : ℕ} (nuclei : List (ℝ × Space)) (x : Fin N → Space) : ℝ :=
  ∑ i, ((∑ j ∈ Finset.Iio i, 1 / ‖x i - x j‖) - (nuclei.map fun n => n.1 / ‖x i - n.2‖).sum)

/-- The Coulomb repulsion of the nuclei, with each pair counted once. -/
noncomputable def nuclearRepulsion : List (ℝ × Space) → ℝ
  | [] => 0
  | n :: rest => (rest.map fun m => n.1 * m.1 / ‖n.2 - m.2‖).sum + nuclearRepulsion rest

/-- `N` electrons, `up` of them with spin up, among fixed nuclei. -/
noncomputable def molecule (N up : ℕ) (nuclei : List (ℝ × Space)) : Particles N where
  mass _ := 1
  potential x := coulomb nuclei x + nuclearRepulsion nuclei
  Allowed := Pauli up

/-- The same particles, with a further condition on their wave function. -/
def Particles.restrict {N : ℕ} (S : Particles N) (P : ((Fin N → Space) → ℝ) → Prop) : Particles N :=
  { S with Allowed := fun ψ => S.Allowed ψ ∧ P ψ }

/-- The same particles, with `V` added to their potential energy. -/
def Particles.perturb {N : ℕ} (S : Particles N) (V : (Fin N → Space) → ℝ) : Particles N :=
  { S with potential := fun x => S.potential x + V x }

/-- The energy levels, by the min-max principle. They are counted from 0, with multiplicity. -/
noncomputable def Particles.level {N : ℕ} (S : Particles N) (k : ℕ) : ℝ :=
  sInf {E | ∃ ψ : Fin (k + 1) → (Fin N → Space) → ℝ, ∀ c : Fin (k + 1) → ℝ, ∑ a, c a ^ 2 = 1 →
    S.IsState (∑ a, c a • ψ a) ∧ S.energy (∑ a, c a • ψ a) ≤ E}

noncomputable def mean {N : ℕ} (f ψ : (Fin N → Space) → ℝ) : ℝ :=
  ∫ x, f x * ψ x ^ 2

/-- The value of `A` in the ground state, or its least value if there are several: the lower limit of
`A ψ` as the energy of `ψ` tends to the lowest. -/
noncomputable def Particles.groundValue {N : ℕ} (S : Particles N) (A : ((Fin N → Space) → ℝ) → ℝ) : ℝ :=
  sSup {a | ∃ ε > 0, ∀ ψ, S.IsState ψ → S.energy ψ ≤ S.groundEnergy + ε → a ≤ A ψ}

/-- Fock's condition that the spin can't be raised. With `Pauli up`, it makes the total spin exactly `up - N / 2`. -/
def PureSpin {N : ℕ} (up : ℕ) (ψ : (Fin N → Space) → ℝ) : Prop :=
  ∀ j : Fin N, up ≤ j.val → ∀ x, ψ x = ∑ i : Fin N with i.val < up, ψ (x ∘ Equiv.swap i j)

/-- The value of `A` between the lowest states of `S` and `T`: the lower limit of `A ψ φ` as the
energies of `ψ` and `φ` tend to the lowest. -/
noncomputable def transitionValue {N M : ℕ} (S : Particles N) (T : Particles M)
    (A : ((Fin N → Space) → ℝ) → ((Fin M → Space) → ℝ) → ℝ) : ℝ :=
  sSup {a | ∃ ε > 0, ∀ ψ φ, S.IsState ψ → T.IsState φ →
    S.energy ψ ≤ S.groundEnergy + ε → T.energy φ ≤ T.groundEnergy + ε → a ≤ A ψ φ}

noncomputable def nuclei : List (ℝ × Space) :=
  [(46, !₂[0, 0, 0])]

noncomputable def decayed : List (ℝ × Space) :=
  [(47, !₂[0, 0, 0])]

noncomputable def before : Particles 7 :=
  (molecule 7 5 nuclei).restrict fun ψ =>
    PureSpin 5 ψ

noncomputable def after : Particles 7 :=
  (molecule 7 5 decayed).restrict fun ψ =>
    PureSpin 5 ψ

noncomputable def quantity : ℝ :=
  transitionValue before after fun ψ φ =>
    (∫ x, φ x * ψ x) ^ 2

def Claim (bound : ℝ) : Prop :=
  bound ≤ quantity
```

No numerical facts are assumed, so `Facts` below is just `True`.

## Proof

Comments that start with `-->` or `/->` are Lean's own output: what is new in the first goal and its hypotheses before the next tactic, apart from very long entries. In them, … is a subterm that hasn't changed since that goal or hypothesis was last shown.

```lean
-- Left out here: 903 repetitive declarations (Config, unit, unitOf, …, trial_internal).
section
open QM Finset
noncomputable section
def os (m : Fin 3 → ℕ) := oscillatorState (fun _ => 1/2) 0 m
@[fun_prop] lemma ost (m) : Trial (os m) := trial_oscillatorState (by simp) _ _
lemma oso (m n) : ∫ x, os m x * os n x = if m=n then 1 else 0 := integral_oscillatorState_mul (by simp) _ _ _
def lad (m : Fin 3 → ℕ) (k : Fin 3) (a b : ℝ) (x : Space) := a*√(m k+1)*os (Function.update m k (m k+1)) x + b*√(m k)*os (Function.update m k (m k-1)) x
lemma ladi (m k a b) : ∫ x, lad m k a b x ^2 = a^2*(m k+1)+b^2*m k := by
  have e (a b f g : ℝ) : (a*f+b*g)^2=a^2*(f*f)+b^2*(g*g)+2*a*b*(f*g) := by ring
  have n : Function.update m k (m k+1) ≠ Function.update m k (m k-1) := fun h => by
    --> h : Function.update m k (m k + 1) = Function.update m k (m k - 1)  ⊢ False
    have := congrFun h k; simp at this; /-> this : m k + 1 = m k - 1 -/ omega
  simp only [lad,e]
  --> ⊢ ∫ (x : Space), (a * √(↑(m k) + 1)) ^ 2 * (os (Function.update m k (m k + 1)) x * os (Function.update m k (m k + 1)) x) + (b * √↑(m k)) ^ 2 * (os (Function.update m k (m k - 1)) x * os (Function.update m k (m k - 1)) x) + 2 * (a * √(↑(m k) + 1)) * (b * √↑(m k)) * (os (Function.update m k (m k + 1)) x * os (Function.update m k (m k - 1)) x) = …
  simp (disch := fun_prop) only [integral_add,integral_const_mul,oso]
  --> ⊢ ((((a * √(↑(m k) + 1)) ^ 2 * if True then 1 else 0) + (b * √↑(m k)) ^ 2 * if True then 1 else 0) + … * if Function.update m k (m k + 1) = Function.update m k (m k - 1) then 1 else 0) = …
  simp (disch := positivity) [n,mul_pow,Real.sq_sqrt]
lemma lx (m k) (x : Space) : x k * os m x = lad m k 1 1 x := by
  have h := oscillatorMode_succ (1/2) 0 (m k) (x k)
  --> h : √(↑(m k) + 1) * oscillatorMode (1 / 2) 0 (m k + 1) (x.ofLp k) = √(2 * (1 / 2)) * (x.ofLp k - 0) * oscillatorMode (1 / 2) 0 (m k) (x.ofLp k) - √↑(m k) * oscillatorMode (1 / 2) 0 (m k - 1) (x.ofLp k)
  have e (n) : os (Function.update m k n) x = oscillatorMode (1/2) 0 n (x k) * ∏ j ∈ univ.erase k, oscillatorMode (1/2) 0 (m j) (x j) := by
    rw [os,oscillatorState,← mul_prod_erase _ _ (mem_univ k)]
    --> ⊢ oscillatorMode (1 / 2) (WithLp.ofLp 0 k) (Function.update m k n k) (x.ofLp k) * ∏ x_1 ∈ univ.erase k, oscillatorMode (1 / 2) (WithLp.ofLp 0 x_1) (Function.update m k n x_1) (x.ofLp x_1) = …
    congr 1
    --> ⊢ oscillatorMode (1 / 2) (WithLp.ofLp 0 k) (Function.update m k n k) (x.ofLp k) = oscillatorMode (1 / 2) 0 n (x.ofLp k)
    · simp
    --> ⊢ ∏ x_1 ∈ univ.erase k, oscillatorMode (1 / 2) (WithLp.ofLp 0 x_1) (Function.update m k n x_1) (x.ofLp x_1) = ∏ j ∈ univ.erase k, oscillatorMode (1 / 2) 0 (m j) (x.ofLp j)
    · exact prod_congr rfl fun j hj => by simp [ne_of_mem_erase hj]
  have f := e (m k)
  --> f : os (Function.update m k (m k)) x = oscillatorMode (1 / 2) 0 (m k) (x.ofLp k) * ∏ j ∈ univ.erase k, oscillatorMode (1 / 2) 0 (m j) (x.ofLp j)
  rw [Function.update_eq_self] at f
  --> f : os m x = oscillatorMode (1 / 2) 0 (m k) (x.ofLp k) * ∏ j ∈ univ.erase k, oscillatorMode (1 / 2) 0 (m j) (x.ofLp j)
  rw [lad,e,e,f]
  --> ⊢ x.ofLp k * (oscillatorMode (1 / 2) 0 (m k) (x.ofLp k) * ∏ j ∈ univ.erase k, oscillatorMode (1 / 2) 0 (m j) (x.ofLp j)) = 1 * √(↑(m k) + 1) * (oscillatorMode (1 / 2) 0 (m k + 1) (x.ofLp k) * ∏ j ∈ univ.erase k, oscillatorMode (1 / 2) 0 (m j) (x.ofLp j)) + 1 * √↑(m k) * (oscillatorMode (1 / 2) 0 (m k - 1) (x.ofLp k) * ∏ j ∈ univ.erase k, oscillatorMode (1 / 2) 0 (m j) (x.ofLp j))
  simp only [one_mul,← mul_assoc,h]
  --> ⊢ x.ofLp k * … * ∏ x_1 ∈ univ.erase k, oscillatorMode (1 / 2) 0 (m x_1) (x.ofLp x_1) = (√(2 * (1 / 2)) * (x.ofLp k - 0) * oscillatorMode (1 / 2) 0 (m k) (x.ofLp k) - √↑(m k) * …) * ∏ x_1 ∈ univ.erase k, oscillatorMode (1 / 2) 0 (m x_1) (x.ofLp x_1) + √↑(m k) * oscillatorMode (1 / 2) 0 (m k - 1) (x.ofLp k) * ∏ x_1 ∈ univ.erase k, oscillatorMode (1 / 2) 0 (m x_1) (x.ofLp x_1)
  norm_num; /-> ⊢ … = (x.ofLp k * … - …) * … + … -/ ring
lemma ld (m k) (x : Space) : pd (unit k) (os m) x = lad m k (-1/2) (1/2) x := by
  have d (n) : Differentiable ℝ (oscillatorMode (1/2) 0 n) := fun x => (hasDerivAt_oscillatorMode _ _ _ _).differentiableAt
  have c (n) (j : Fin 3) := pd_comp (v := unit k) (f := fun y : Space => y j) (x := x) (hasDerivAt_oscillatorMode (1/2) 0 n (x j)) (by fun_prop)
  --> c : ∀ (n : ℕ) (j : Fin 3), pd (unit k) (fun y => oscillatorMode (1 / 2) 0 n (y.ofLp j)) x = (√(2 * (1 / 2)) * (√↑n * oscillatorMode (1 / 2) 0 (n - 1) (x.ofLp j)) - 1 / 2 * (x.ofLp j - 0) * oscillatorMode (1 / 2) 0 n (x.ofLp j)) * pd (unit k) (fun y => y.ofLp j) x
  have e (m) : os m = fun x => oscillatorMode (1/2) 0 (m 0) (x 0)*oscillatorMode (1/2) 0 (m 1) (x 1)*oscillatorMode (1/2) 0 (m 2) (x 2) := by
    ext x; /-> c : ∀ (n : ℕ) (j : Fin 3), pd (unit k) … x✝ = (√(2 * (1 / 2)) * (√↑n * oscillatorMode (1 / 2) 0 (n - 1) (x✝.ofLp j)) - 1 / 2 * (x✝.ofLp j - 0) * oscillatorMode (1 / 2) 0 n (x✝.ofLp j)) * pd (unit k) (fun y => y.ofLp j) x✝  ⊢ os m x = oscillatorMode (1 / 2) 0 (m 0) (x.ofLp 0) * oscillatorMode (1 / 2) 0 (m 1) (x.ofLp 1) * oscillatorMode (1 / 2) 0 (m 2) (x.ofLp 2) -/ simp [os,oscillatorState,Fin.prod_univ_three]
  have : pd (unit k) (os m) x = lad m k 0 1 x - x k * os m x/2 := by
    simp only [lad,e]
    simp (disch := fun_prop) only [pd_mul,c,pd_coord]
    fin_cases k <;> simp [unit] <;> ring
  rw [this,lx]; unfold lad; /-> ⊢ 0 * √(↑(m k) + 1) * os (Function.update m k (m k + 1)) x + 1 * √↑(m k) * os (Function.update m k (m k - 1)) x - (1 * √(↑(m k) + 1) * os (Function.update m k (m k + 1)) x + 1 * √↑(m k) * os (Function.update m k (m k - 1)) x) / 2 = -1 / 2 * √(↑(m k) + 1) * os (Function.update m k (m k + 1)) x + 1 / 2 * √↑(m k) * os (Function.update m k (m k - 1)) x -/ ring
lemma osf (m) : form₁ (fun y => ‖y‖^2/6) (os m) (os m) = ∑ k, (2*(m k:ℝ)+1)*(7/24) := by
  have : form₁ (fun y => ‖y‖^2/6) (os m) (os m) = ∫ x, ∑ k, (lad m k (-1/2) (1/2) x^2/2+lad m k 1 1 x^2/6) := by
    unfold form₁; congr 1; ext x
    --> x : Space
    --> ⊢ ∑ k, pd (unit k) (os m) x * pd (unit k) (os m) x / 2 + (fun y => ‖y‖ ^ 2 / 6) x * (os m x * os m x) = …
    simp only [ld,← lx,EuclideanSpace.real_norm_sq_eq,Fin.sum_univ_three]; ring
  rw [this,integral_finsetSum _ (by intros; unfold lad; /-> i✝ : Fin 3;  a✝ : i✝ ∈ univ  ⊢ Integrable (fun x => (-1 / 2 * √(↑(m i✝) + 1) * os (Function.update m i✝ (m i✝ + 1)) x + 1 / 2 * √↑(m i✝) * os (Function.update m i✝ (m i✝ - 1)) x) ^ 2 / 2 + (1 * √(↑(m i✝) + 1) * os (Function.update m i✝ (m i✝ + 1)) x + 1 * √↑(m i✝) * os (Function.update m i✝ (m i✝ - 1)) x) ^ 2 / 6) volume -/ fun_prop)]
  --> ⊢ ∑ i, ∫ (a : Space), lad m i (-1 / 2) (1 / 2) a ^ 2 / 2 + lad m i 1 1 a ^ 2 / 6 = ∑ k, (2 * ↑(m k) + 1) * (7 / 24)
  refine sum_congr rfl fun k _ => ?_
  --> k : Fin 3;  x✝ : k ∈ univ
  --> ⊢ ∫ (a : Space), lad m k (-1 / 2) (1 / 2) a ^ 2 / 2 + lad m k 1 1 a ^ 2 / 6 = (2 * ↑(m k) + 1) * (7 / 24)
  rw [integral_add (by unfold lad; fun_prop) (by unfold lad; fun_prop),integral_div,integral_div,ladi,ladi]; /-> ⊢ ((-1 / 2) ^ 2 * (↑(m k) + 1) + (1 / 2) ^ 2 * ↑(m k)) / 2 + (1 ^ 2 * (↑(m k) + 1) + 1 ^ 2 * ↑(m k)) / 6 = (2 * ↑(m k) + 1) * (7 / 24) -/ ring
def qn : Fin 7 → Fin 3 → ℕ := ![![0,0,0],![1,0,0],![0,1,0],![0,0,1],![1,1,0],![0,0,0],![1,0,0]]
def tr := slater 5 fun i => os (qn i)
def OS : Particles 7 := ⟨fun _ => 1,fun x => ∑ i, ‖x i‖^2/6,before.Allowed⟩
lemma ov (i k : Fin 7) : (1 : Matrix _ _ ℝ) i k = sameSpin 5 i k * ∫ y, os (qn i) y * os (qn k) y := by
  rw [oso]; /-> ⊢ 1 i k = sameSpin 5 i k * if qn i = qn k then 1 else 0 -/ fin_cases i <;> fin_cases k <;> simp [sameSpin,qn]
lemma trn : ∫ x, tr x^2=1 := by
  simpa [tr,sq] using elements_overlap.lowdin_inverse (fun i => ost (qn i)) (fun i => ost (qn i)) ov (mul_one 1)
lemma tre : OS.energy tr = 77/8 := by
  have t : TwoBody OS.potential 0 (fun y => ‖y‖^2/6) (fun _ _ => 0) := {eq := by simp [OS], symm := by simp}
  --> t : TwoBody OS.potential 0 (fun y => ‖y‖ ^ 2 / 6) fun x x_1 => 0
  rw [← form_self,tr,(elements_form (S := OS) (fun _ => rfl) t).lowdin_inverse (fun i => ost (qn i)) (fun i => ost (qn i)) ov (mul_one 1)]
  --> ⊢ Matrix.det 1 * (0 + ∑ i, ∑ k, sameSpin 5 i k * form₁ (fun y => ‖y‖ ^ 2 / 6) (os (qn i)) (os (qn k)) * 1 k i + (∑ i, ∑ k, ∑ j, ∑ l, (sameSpin 5 i k * sameSpin 5 j l * ∫ (y : Space) (z : Space), (os (qn i) * os (qn k)) y * (os (qn j) * os (qn l)) z * 0) * (1 k i * 1 l j - 1 k j * 1 l i)) / 2) = 77 / 8
  simp [Matrix.one_apply,sameSpin,osf]
  --> ⊢ ∑ x, ∑ k, (2 * ↑(qn x k) + 1) * (7 / 24) = 77 / 8
  norm_num [Fin.sum_univ_succ,qn]
def d5 (x : Config 7) := (Matrix.of fun i k : Fin 5 => os (qn (Fin.castAdd 2 k)) (x (Fin.castAdd 2 i)))
lemma blk (x : Config 7) : tr x = (d5 x).det * (os (qn 0) (x 5)*os (qn 1) (x 6)-os (qn 1) (x 5)*os (qn 0) (x 6))/√(Slater.count 7 5) := by
  unfold tr slater; congr 1
  --> ⊢ (Matrix.of fun i k => sameSpin 5 i k * (fun i => os (qn i)) k (x i)).det = …
  rw [← Matrix.det_submatrix_equiv_self (finSumFinEquiv (m := 5) (n := 2)),← Matrix.det_fin_two_of,← Matrix.det_fromBlocks_zero₂₁ _ 0]
  --> ⊢ (….submatrix ⇑finSumFinEquiv ⇑finSumFinEquiv).det = (Matrix.fromBlocks (d5 x) 0 0 !![os (qn 0) (x 5), os (qn 1) (x 5); os (qn 0) (x 6), os (qn 1) (x 6)]).det
  congr 1; /-> ⊢ … ⇑finSumFinEquiv ⇑finSumFinEquiv = Matrix.fromBlocks (d5 x) 0 0 … -/ ext (i|i) (j|j) <;> fin_cases i <;> fin_cases j <;> simp [sameSpin,d5,qn,finSumFinEquiv]
lemma cr (x : Config 7) (j : Fin 7) (hj : 5 ≤ j.val) (k : Fin 5) : ∑ i : Fin 5, d5 x i k * (d5 (x ∘ Equiv.swap (Fin.castAdd 2 i) j)).det = (d5 x).det * os (qn (Fin.castAdd 2 k)) (x j) := by
  have := congrFun (Matrix.mulVec_cramer (d5 x).transpose fun k => os (qn (Fin.castAdd 2 k)) (x j)) k
  --> this : (d5 x).transpose.mulVec ((d5 x).transpose.cramer fun k => os (qn (Fin.castAdd 2 k)) (x j)) k = ((d5 x).transpose.det • fun k => os (qn (Fin.castAdd 2 k)) (x j)) k
  simp only [Matrix.mulVec,dotProduct,Matrix.cramer_transpose_apply,Matrix.det_transpose,Pi.smul_apply,smul_eq_mul,Matrix.transpose_apply] at this
  --> this : ∑ i, d5 x i k * ((d5 x).updateRow i …).det = (d5 x).det * os (qn (Fin.castAdd 2 k)) (x j)
  rw [← this]; refine sum_congr rfl fun i _ => ?_
  --> i : Fin 5;  x✝ : i ∈ univ
  --> ⊢ … = d5 x i k * ((d5 x).updateRow i fun k => os (qn (Fin.castAdd 2 k)) (x j)).det
  congr 2; ext a b
  --> a b : Fin 5  ⊢ d5 … a b = (d5 x).updateRow i (fun k => os (qn (Fin.castAdd 2 k)) (x j)) a b
  have n : Fin.castAdd 2 a ≠ j := by simp [Fin.ext_iff]; /-> ⊢ ¬↑a = ↑j -/ omega
  by_cases h : a=i <;> simp [d5,Matrix.updateRow_apply,Equiv.swap_apply_def,h,n]
  --> h : ¬a = i
  --> ⊢ os (qn (Fin.castAdd 2 b)) (x (if Fin.castAdd 2 a = Fin.castAdd 2 i then j else Fin.castAdd 2 a)) = os (qn (Fin.castAdd 2 b)) (x (Fin.castAdd 2 a))
  rw [if_neg (fun e => h (Fin.castAdd_injective 5 2 e))]
lemma trs : PureSpin 5 tr := by
  intro j hj x
  --> j : Fin 7;  hj : 5 ≤ ↑j;  x : Fin 7 → Space  ⊢ tr x = ∑ i with ↑i < 5, tr (x ∘ ⇑(Equiv.swap i j))
  have a := cr x j hj 0
  --> a : ∑ i, d5 x i 0 * (d5 (x ∘ ⇑(Equiv.swap (Fin.castAdd 2 i) j))).det = (d5 x).det * os (qn (Fin.castAdd 2 0)) (x j)
  have b := cr x j hj 1
  --> b : ∑ i, d5 x i 1 * (d5 (x ∘ ⇑(Equiv.swap (Fin.castAdd 2 i) j))).det = (d5 x).det * os (qn (Fin.castAdd 2 1)) (x j)
  have e (i k) : d5 x i k = os (qn (Fin.castAdd 2 k)) (x (Fin.castAdd 2 i)) := rfl
  rw [sum_filter,Fin.sum_univ_seven]
  --> ⊢ tr x = ((((((if ↑0 < 5 then tr (x ∘ ⇑(Equiv.swap 0 j)) else 0) + if ↑1 < 5 then tr (x ∘ ⇑(Equiv.swap 1 j)) else 0) + if ↑2 < 5 then tr (x ∘ ⇑(Equiv.swap 2 j)) else 0) + if ↑3 < 5 then tr (x ∘ ⇑(Equiv.swap 3 j)) else 0) + if ↑4 < 5 then tr (x ∘ ⇑(Equiv.swap 4 j)) else 0) + if ↑5 < 5 then tr (x ∘ ⇑(Equiv.swap 5 j)) else 0) + if ↑6 < 5 then tr (x ∘ ⇑(Equiv.swap 6 j)) else 0
  simp [Fin.sum_univ_five,e] at a b
  --> a : os (qn 0) (x 0) * (d5 (x ∘ ⇑(Equiv.swap 0 j))).det + os (qn 0) (x 1) * (d5 (x ∘ ⇑(Equiv.swap 1 j))).det + os (qn 0) (x 2) * (d5 (x ∘ ⇑(Equiv.swap 2 j))).det + os (qn 0) (x 3) * (d5 (x ∘ ⇑(Equiv.swap 3 j))).det + os (qn 0) (x 4) * (d5 (x ∘ ⇑(Equiv.swap 4 j))).det = (d5 x).det * os (qn 0) (x j)
  --> b : os (qn 1) (x 0) * (d5 (x ∘ ⇑(Equiv.swap 0 j))).det + os (qn 1) (x 1) * (d5 (x ∘ ⇑(Equiv.swap 1 j))).det + os (qn 1) (x 2) * (d5 (x ∘ ⇑(Equiv.swap 2 j))).det + os (qn 1) (x 3) * (d5 (x ∘ ⇑(Equiv.swap 3 j))).det + os (qn 1) (x 4) * (d5 (x ∘ ⇑(Equiv.swap 4 j))).det = (d5 x).det * os (qn 1) (x j)
  obtain rfl|rfl : j=5 ∨ j=6 := by omega
  --> ⊢ tr x = ((((((if ↑0 < 5 then tr (x ∘ ⇑(Equiv.swap 0 5)) else 0) + if ↑1 < 5 then tr (x ∘ ⇑(Equiv.swap 1 5)) else 0) + if ↑2 < 5 then tr (x ∘ ⇑(Equiv.swap 2 5)) else 0) + if ↑3 < 5 then tr (x ∘ ⇑(Equiv.swap 3 5)) else 0) + if ↑4 < 5 then tr (x ∘ ⇑(Equiv.swap 4 5)) else 0) + if ↑5 < 5 then tr (x ∘ ⇑(Equiv.swap 5 5)) else 0) + if ↑6 < 5 then tr (x ∘ ⇑(Equiv.swap 6 5)) else 0
  · simp [blk,Equiv.swap_apply_def]
    linear_combination (b*os (qn 0) (x 6)-a*os (qn 1) (x 6))/√(Slater.count 7 5)
  --> ⊢ tr x = ((((((if ↑0 < 5 then tr (x ∘ ⇑(Equiv.swap 0 6)) else 0) + if ↑1 < 5 then tr (x ∘ ⇑(Equiv.swap 1 6)) else 0) + if ↑2 < 5 then tr (x ∘ ⇑(Equiv.swap 2 6)) else 0) + if ↑3 < 5 then tr (x ∘ ⇑(Equiv.swap 3 6)) else 0) + if ↑4 < 5 then tr (x ∘ ⇑(Equiv.swap 4 6)) else 0) + if ↑5 < 5 then tr (x ∘ ⇑(Equiv.swap 5 6)) else 0) + if ↑6 < 5 then tr (x ∘ ⇑(Equiv.swap 6 6)) else 0
  · simp [blk,Equiv.swap_apply_def]
    linear_combination (a*os (qn 1) (x 5)-b*os (qn 0) (x 5))/√(Slater.count 7 5)
lemma tra : Admits before.Allowed tr := ((smoothable_pauli 5).and (smoothable_spin 5)).admits (trial_slater fun _ => ost _) ⟨pauli_slater _,trs⟩
def At (Z : ℝ) := (molecule 7 5 [(Z,!₂[0,0,0])]).restrict (PureSpin 5)
lemma reg (Z) : Regular (At Z) := (regular_molecule _ _ _).restrict tra (by simp [trn]) (by
  --> ⊢ ∀ (t : ℝ) (f g : Config 7 → ℝ), Test f → Test g → PureSpin 5 f → PureSpin 5 g → PureSpin 5 fun x => t * f x + g x
  intro t f g _ _ a b j hj x
  --> t : ℝ;  f g : Config 7 → ℝ;  a✝¹ : Test f;  a✝ : Test g;  a : PureSpin 5 f;  b : PureSpin 5 g
  --> j : Fin 7;  hj : 5 ≤ ↑j;  x : Fin 7 → Space
  --> ⊢ (fun x => t * f x + g x) x = ∑ i with ↑i < 5, (fun x => t * f x + g x) (x ∘ ⇑(Equiv.swap i j))
  simp only [sum_add_distrib,← mul_sum,← a j hj x,← b j hj x])
end
end

-- Module Main
section
open QM Finset
noncomputable section
variable {f g : Config 7 → ℝ}
def ww (x : Config 7) := ∑ i, 1/‖x i-0‖
def vv (x : Config 7) := ∑ i, ∑ j ∈ Iio i, 1/‖x i-x j‖
def KK (f : Config 7 → ℝ) := ∑ i, ∫ x, gradSqOf i f x
lemma tst (h : before.IsState f) : Test f := ⟨h.1,h.2.1⟩
lemma en (Z) (h : before.IsState f) : (At Z).energy f = KK f/2+mean vv f-Z*mean ww f := by
  have t := tst h
  --> t : Test f
  have z : (!₂[0,0,0] : Space)=0 := by ext i; /-> i : Fin 3  ⊢ !₂[0, 0, 0].ofLp i = WithLp.ofLp 0 i -/ fin_cases i <;> rfl
  have e (x) : (At Z).potential x * f x^2=vv x*f x^2-Z*(ww x*f x^2) := by
    simp [At,Particles.restrict,molecule,coulomb,nuclearRepulsion,z,vv,ww,div_eq_mul_inv,← mul_sum]; /-> ⊢ (∑ x_1, ∑ x_2 < x_1, ‖x x_1 - x x_2‖⁻¹ - Z * ∑ i, ‖x i‖⁻¹) * f x ^ 2 = (∑ x_1, ∑ x_2 < x_1, ‖x x_1 - x x_2‖⁻¹) * f x ^ 2 - Z * ((∑ i, ‖x i‖⁻¹) * f x ^ 2) -/ ring
  rw [energy_eq (reg Z).weight t.trial]; simp only [e]
  --> ⊢ ∑ i, (∫ (x : Config 7), gradSqOf i f x) / (2 * (At Z).mass i) + ∫ (x : Fin 7 → Space), vv x * f x ^ 2 - Z * (ww x * f x ^ 2) = …
  rw [integral_sub (by unfold vv; fun_prop) (by unfold ww; fun_prop),integral_const_mul]
  --> ⊢ … + ((∫ (a : Fin 7 → Space), vv a * f a ^ 2) - Z * ∫ (a : Fin 7 → Space), ww a * f a ^ 2) = …
  simp [At,Particles.restrict,molecule,KK,mean,sum_div,add_sub_assoc]
lemma sc (Z t : ℝ) (ht : 0<t) (h : before.IsState f) : (At Z).groundEnergy ≤ t^2*KK f/2+t*mean vv f-Z*(t*mean ww f) := by
  have s (f : Config 7 → ℝ) := similarity (LinearIsometryEquiv.refl ℝ Space) 0 ht f
  simp only [LinearIsometryEquiv.coe_refl,id,add_zero] at s
  --> s : ∀ (f : Config 7 → ℝ), (∫ (x : Config 7), f fun i => t • x i) = (∫ (x : Config 7), f x) / t ^ (7 * 3) ∧ (Test f → Test fun x => f fun i => t • x i) ∧ ∀ (j : Fin 7) (x : Config 7), gradSqOf j (fun x => f fun i => t • x i) x = t ^ 2 * gradSqOf j f fun i => t • x i
  obtain ⟨c,hc⟩ : ∃ c : ℝ, c^2=t^(7*3) := ⟨_,Real.sq_sqrt (by positivity)⟩
  have I (F : Config 7 → ℝ) : ∫ x : Config 7, c^2*F (fun i => t • x i) = ∫ x,F x := by
    rw [integral_const_mul,(s F).1,hc]; /-> ⊢ t ^ (7 * 3) * ((∫ (x : Config 7), F x) / t ^ (7 * 3)) = ∫ (x : Config 7), F x -/ field_simp
  have u := (s f).2.1 (tst h)
  --> u : Test fun x => f fun i => t • x i
  let g := fun x : Config 7 => c*f (fun i => t • x i)
  have tg : Test g := ⟨contDiff_const.mul u.1,u.2.mul_left⟩
  have hg : before.IsState g := by
    refine ⟨tg.1,tg.2,⟨fun i j a b x => ?_,fun j a x => ?_⟩,?_⟩
    --> i j : Fin 7;  a : i ≠ j;  b : ↑i < 5 ↔ ↑j < 5;  x : Fin 7 → Space  ⊢ g (x ∘ ⇑(Equiv.swap i j)) = -g x
    · exact (congrArg (c*·) (h.2.2.1.1 i j a b fun i => t • x i)).trans (mul_neg _ _)
    --> j : Fin 7;  a : 5 ≤ ↑j;  x : Fin 7 → Space  ⊢ g x = ∑ i with ↑i < 5, g (x ∘ ⇑(Equiv.swap i j))
    · exact (congrArg (c*·) (h.2.2.1.2 j a fun i => t • x i)).trans (mul_sum _ _ _)
    --> ⊢ ∫ (x : Fin 7 → Space), g x ^ 2 = 1
    · simp only [g,mul_pow]; /-> ⊢ ∫ (x : Fin 7 → Space), c ^ 2 * (f fun i => t • x i) ^ 2 = 1 -/ exact (I fun x => f x^2).trans h.2.2.2
  have M (w : Config 7 → ℝ) (hw : ∀ x : Config 7, w (fun i => t • x i)=w x*t⁻¹) : mean w g=t*mean w f := by
    unfold mean; rw [← I fun x => w x*f x^2,← integral_const_mul]
    --> ⊢ ∫ (x : Fin 7 → Space), w x * g x ^ 2 = ∫ (a : Config 7), t * (c ^ 2 * ((w fun i => t • a i) * (f fun i => t • a i) ^ 2))
    congr 1; ext x; simp only [hw,g]; /-> x : Fin 7 → Space  ⊢ w x * (c * f fun i => t • x i) ^ 2 = t * (c ^ 2 * (w x * t⁻¹ * (f fun i => t • x i) ^ 2)) -/ field_simp
  have K : KK g=t^2*KK f := by
    unfold KK; rw [mul_sum]; refine sum_congr rfl fun i _ => ?_
    --> i : Fin 7;  x✝ : i ∈ univ
    --> ⊢ ∫ (x : Config 7), gradSqOf i g x = t ^ 2 * ∫ (x : Config 7), gradSqOf i f x
    rw [← I (gradSqOf i f),← integral_const_mul]; congr 1; ext x
    --> x : Config 7  ⊢ gradSqOf i g x = t ^ 2 * (c ^ 2 * gradSqOf i f fun i => t • x i)
    rw [mul_left_comm,← (s f).2.2]
    --> ⊢ gradSqOf i g x = c ^ 2 * gradSqOf i (fun x => f fun i => t • x i) x
    have := u.1.differentiable (by simp) x
    --> this : DifferentiableAt ℝ (fun x => f fun i => t • x i) x
    simp (disch := assumption) only [gradSqOf,g,pd_const_mul,mul_pow,mul_sum]
  have := (reg Z).atLeast g tg hg.2.2.1
  --> this : (At Z).groundEnergy * ∫ (x : Fin 7 → Space), g x ^ 2 ≤ (At Z).energy g
  rwa [hg.2.2.2,mul_one,en Z hg,K,M vv (by simp [vv,← smul_sub,norm_smul,abs_of_pos ht,sum_mul]),M ww (by simp [ww,norm_smul,abs_of_pos ht,sum_mul])] at this
lemma vb (h : before.IsState f) : mean vv f ≤ 2*KK f+63/4 := by
  have t := tst h
  --> t : Test f
  have a : mean vv f ≤ ∑ i : Fin 7, ∑ j ∈ Iio i, ((∫ x,gradSqOf i f x)/3+3/4) := by
    simp (disch := intros; fun_prop) only [mean,vv,sum_mul,integral_finsetSum]
    --> ⊢ ∑ x, ∑ i < x, ∫ (a : Fin 7 → Space), 1 / ‖a x - a i‖ * f a ^ 2 ≤ …
    refine sum_le_sum fun i _ => sum_le_sum fun j hj => ?_
    --> i : Fin 7;  x✝ : i ∈ univ;  j : Fin 7;  hj : j ∈ Iio i
    --> ⊢ ∫ (a : Fin 7 → Space), 1 / ‖a i - a j‖ * f a ^ 2 ≤ (∫ (x : Config 7), gradSqOf i f x) / 3 + 3 / 4
    linarith [coulomb_pair_le t (mem_Iio.1 hj).ne' (3/2),h.2.2.2]
  have p (i) : 0 ≤ ∫ x,gradSqOf i f x := by unfold gradSqOf; /-> ⊢ 0 ≤ ∫ (x : Config 7), ∑ k, pd (unitOf i k) f x ^ 2 -/ positivity
  simp only [sum_const,Fin.card_Iio] at a
  --> a : mean vv f ≤ ∑ x, ↑x • ((∫ (x_1 : Config 7), gradSqOf x f x_1) / 3 + 3 / 4)
  norm_num [Fin.sum_univ_seven,KK] at a ⊢
  --> a : mean vv f ≤ (∫ (x : Config 7), gradSqOf 1 f x) / 3 + 3 / 4 + (2 * ((∫ (x : Config 7), gradSqOf 2 f x) / 3) + 3 / 2) + (3 * ((∫ (x : Config 7), gradSqOf 3 f x) / 3) + 9 / 4) + (4 * ((∫ (x : Config 7), gradSqOf 4 f x) / 3) + 3) + (5 * ((∫ (x : Config 7), gradSqOf 5 f x) / 3) + 15 / 4) + (6 * ((∫ (x : Config 7), gradSqOf 6 f x) / 3) + 9 / 2)
  --> ⊢ mean vv f ≤ 2 * (((((((∫ (x : Config 7), gradSqOf 0 f x) + ∫ (x : Config 7), gradSqOf 1 f x) + ∫ (x : Config 7), gradSqOf 2 f x) + ∫ (x : Config 7), gradSqOf 3 f x) + ∫ (x : Config 7), gradSqOf 4 f x) + ∫ (x : Config 7), gradSqOf 5 f x) + ∫ (x : Config 7), gradSqOf 6 f x) + 63 / 4
  linarith [p 0,p 1,p 2,p 3,p 4,p 5]
lemma eb : (At 46).groundEnergy ≤ -735 := by
  have w : Weight OS.potential := by dsimp [OS]; /-> ⊢ Weight fun x => ∑ i, ‖x i‖ ^ 2 / 6 -/ fun_prop
  have r : Regular OS := ⟨w,(reg 46).sector,0,fun f _ _ => by
    --> f : (Fin 7 → Space) → ℝ;  x✝¹ : Test f;  x✝ : OS.Allowed f
    --> ⊢ 0 * ∫ (x : Fin 7 → Space), f x ^ 2 ≤ OS.energy f
    rw [zero_mul]; dsimp [Particles.energy,kinetic,OS]; /-> ⊢ 0 ≤ ∫ (x : Fin 7 → Space), ∑ i, ∑ k, (fderiv ℝ f x) (Pi.single i (EuclideanSpace.single k 1)) ^ 2 / (2 * 1) + (∑ i, ‖x i‖ ^ 2 / 6) * f x ^ 2 -/ positivity⟩
  have : ((At 46).groundEnergy+3160.5)/252 ≤ OS.groundEnergy := r.le_groundEnergy_iff_states.2 fun f h => by
    --> f : (Fin 7 → Space) → ℝ;  h : OS.IsState f  ⊢ ((At 46).groundEnergy + 3160.5) / 252 ≤ OS.energy f
    have t := tst h
    --> t : Test f
    have a : ∫ x, 21/4*f x^2 ≤ ∫ x, ww x*f x^2+3/8*(OS.potential x*f x^2) := by
      refine integral_mono_ae (by fun_prop) (by unfold ww; fun_prop) ?_
      --> ⊢ (fun x => 21 / 4 * f x ^ 2) ≤ᵐ[volume] fun x => ww x * f x ^ 2 + 3 / 8 * (OS.potential x * f x ^ 2)
      filter_upwards [ae_all_iff.2 fun i : Fin 7 => ae_particle (volume.ae_ne (0:Space)) i] with x hx
      --> x : Fin 7 → Space;  hx : ∀ (i : Fin 7), x i ≠ 0
      --> ⊢ 21 / 4 * f x ^ 2 ≤ ww x * f x ^ 2 + 3 / 8 * (OS.potential x * f x ^ 2)
      have p (i) : 3/4 ≤ 1/‖x i‖+‖x i‖^2/16 := by
        have := norm_pos_iff.2 (hx i)
        --> this : 0 < ‖x i‖
        have q : 0 ≤ (‖x i‖-2)^2*(‖x i‖+4) := by positivity
        field_simp; /-> ⊢ 3 * ‖x i‖ * 16 ≤ 4 * (16 + ‖x i‖ ^ 3) -/ nlinarith
      have : 21/4 ≤ ww x+3/8*OS.potential x := by
        simp only [ww,OS,Fin.sum_univ_seven,sub_zero]; /-> ⊢ 21 / 4 ≤ 1 / ‖x 0‖ + 1 / ‖x 1‖ + 1 / ‖x 2‖ + 1 / ‖x 3‖ + 1 / ‖x 4‖ + 1 / ‖x 5‖ + 1 / ‖x 6‖ + 3 / 8 * (‖x 0‖ ^ 2 / 6 + ‖x 1‖ ^ 2 / 6 + ‖x 2‖ ^ 2 / 6 + ‖x 3‖ ^ 2 / 6 + ‖x 4‖ ^ 2 / 6 + ‖x 5‖ ^ 2 / 6 + ‖x 6‖ ^ 2 / 6) -/ linarith [p 0,p 1,p 2,p 3,p 4,p 5,p 6]
      nlinarith [sq_nonneg (f x)]
    rw [integral_add (by unfold ww; fun_prop) (by fun_prop),integral_const_mul,integral_const_mul,h.2.2.2,← mean] at a
    --> a : 21 / 4 * 1 ≤ mean ww f + 3 / 8 * ∫ (a : Config 7), OS.potential a * f a ^ 2
    have e : OS.energy f=KK f/2+∫ x, OS.potential x*f x^2 := by
      rw [energy_eq w t.trial]; /-> ⊢ ∑ i, (∫ (x : Config 7), gradSqOf i f x) / (2 * OS.mass i) + … = KK f / 2 + ∫ (x : Fin 7 → Space), OS.potential x * f x ^ 2 -/ simp [OS,KK,sum_div]
    linarith [sc 46 14 (by norm_num) h,vb h,(by dsimp [OS]; positivity : 0 ≤ ∫ x, OS.potential x*f x^2)]
  have := (r.le_groundEnergy_iff.1 this).admits w tra
  --> this : ((At 46).groundEnergy + 3160.5) / 252 * ∫ (x : Config 7), tr x ^ 2 ≤ OS.energy tr
  rw [trn,tre] at this; /-> this : ((At 46).groundEnergy + 3160.5) / 252 * 1 ≤ 77 / 8 -/ linarith
def w2 (x : Config 7) := ∑ i, 1/‖x i-0‖^2
lemma hb (t : Test f) : mean w2 f ≤ 4*KK f := by
  simp (disch := intros; fun_prop) only [mean,w2,sum_mul,integral_finsetSum,KK,mul_sum]
  --> ⊢ ∑ i, ∫ (a : Fin 7 → Space), 1 / ‖a i - 0‖ ^ 2 * f a ^ 2 ≤ ∑ i, 4 * ∫ (x : Config 7), gradSqOf i f x
  exact sum_le_sum fun i _ => hardy_nucleus t i 0
lemma df (h : before.IsState f) (k : before.IsState g) (s : ℝ) (hs : s=1 ∨ s= -1) : mean ww g-mean ww f ≤ 7/1000000*(mean w2 f+mean w2 g)+1000000*(1-s*∫ x,g x*f x) := by
  have t := tst h
  --> t : Test f
  have u := tst k
  --> u : Test g
  have a : ∫ x, ww x*g x^2-ww x*f x^2 ≤ ∫ x, 7/1000000*(w2 x*f x^2+w2 x*g x^2)+500000*(f x^2+g x^2-2*s*(g x*f x)) := by
    refine integral_mono (by unfold ww; fun_prop) (by unfold w2; fun_prop) fun x => ?_
    --> x : Config 7  ⊢ ww x * g x ^ 2 - ww x * f x ^ 2 ≤ …
    have : ww x^2 ≤ 7*w2 x := by simpa [ww,w2] using sq_sum_le_card_mul_sum_sq (s := univ) (f := fun i => 1/‖x i‖)
    have a := mul_le_mul_of_nonneg_right this (by positivity : 0 ≤ f x^2+g x^2)
    --> a : ww x ^ 2 * (f x ^ 2 + g x ^ 2) ≤ 7 * w2 x * (f x ^ 2 + g x ^ 2)
    have b := sq_nonneg (ww x*(g x+s*f x)-1000000*(g x-s*f x))
    --> b : 0 ≤ (ww x * (g x + s * f x) - 1000000 * (g x - s * f x)) ^ 2
    have c := sq_nonneg (ww x*(g x-s*f x))
    --> c : 0 ≤ (ww x * (g x - s * f x)) ^ 2
    dsimp only
    rcases hs with rfl|rfl <;> linarith
  simp (disch := first | (simp only [ww,w2]; fun_prop) | fun_prop) only [integral_add,integral_sub,integral_const_mul,h.2.2.2,k.2.2.2] at a
  --> a : (∫ (a : Config 7), ww a * g a ^ 2) - ∫ (a : Config 7), ww a * f a ^ 2 ≤ 7 / 1000000 * ((∫ (a : Config 7), w2 a * f a ^ 2) + ∫ (a : Config 7), w2 a * g a ^ 2) + 500000 * (1 + 1 - 2 * s * ∫ (a : Config 7), g a * f a)
  unfold mean; /-> ⊢ (∫ (x : Fin 7 → Space), ww x * g x ^ 2) - ∫ (x : Fin 7 → Space), ww x * f x ^ 2 ≤ 7 / 1000000 * ((∫ (x : Fin 7 → Space), w2 x * f x ^ 2) + ∫ (x : Fin 7 → Space), w2 x * g x ^ 2) + … -/ linarith
lemma key (h : before.IsState f) (k : before.IsState g) (a : (At 46).energy f ≤ (At 46).groundEnergy+1e-9) (b : (At 47).energy g ≤ (At 47).groundEnergy+1e-9) : (∫ x,g x*f x)^2 ≤ 0.9999995 := by
  rw [en _ h] at a; rw [en _ k] at b
  --> a : KK f / 2 + mean vv f - 46 * mean ww f ≤ (At 46).groundEnergy + 1e-9
  --> b : KK g / 2 + mean vv g - 47 * mean ww g ≤ (At 47).groundEnergy + 1e-9
  have p (s : ℝ) (hs : s=1 ∨ s= -1) : s*∫ x,g x*f x ≤ 0.999999749 := by
    linarith [df h k s hs,hb (tst h),hb (tst k),eb,sc 46 0.9999 (by norm_num) h,sc 46 1.0001 (by norm_num) h,sc 47 0.9999 (by norm_num) k,sc 47 1.0001 (by norm_num) k,sc 47 (47/46) (by norm_num) h,sc 46 (46/47) (by norm_num) k,(by unfold mean vv; positivity : 0 ≤ mean vv f),(by unfold mean vv; positivity : 0 ≤ mean vv g)]
  nlinarith [p 1 (by simp),p (-1) (by simp)]
lemma ex (Z e : ℝ) (h : 0<e) : ∃ f, (At Z).IsState f ∧ (At Z).energy f ≤ (At Z).groundEnergy+e := by
  by_contra! c
  --> c : ∀ (f : (Fin 7 → Space) → ℝ), (At Z).IsState f → (At Z).groundEnergy + e < (At Z).energy f
  --> ⊢ False
  linarith [(reg Z).le_groundEnergy_iff_states.2 fun f h => (c f h).le]
lemma fin : 0 ≤ quantity ∧ quantity ≤ 0.9999995 := by
  have G (s : Set ℝ) (a : 0 ∈ s) (b : ∀ x ∈ s, x ≤ 0.9999995) : 0 ≤ sSup s ∧ sSup s ≤ 0.9999995 := ⟨le_csSup ⟨_,b⟩ a,csSup_le ⟨_,a⟩ b⟩
  refine G _ ⟨1,one_pos,fun _ _ _ _ _ _ => sq_nonneg _⟩ ?_
  --> ⊢ ∀ x ∈ {a | ∃ ε > 0, ∀ (ψ φ : (Fin 7 → Space) → ℝ), before.IsState ψ → after.IsState φ → before.energy ψ ≤ before.groundEnergy + ε → after.energy φ ≤ after.groundEnergy + ε → a ≤ (fun ψ φ => (∫ (x : Fin 7 → Space), φ x * ψ x) ^ 2) ψ φ}, x ≤ 0.9999995
  rintro a ⟨e,he,H⟩
  --> a e : ℝ;  he : e > 0
  --> H : ∀ (ψ φ : (Fin 7 → Space) → ℝ), before.IsState ψ → after.IsState φ → before.energy ψ ≤ before.groundEnergy + e → after.energy φ ≤ after.groundEnergy + e → a ≤ (fun ψ φ => (∫ (x : Fin 7 → Space), φ x * ψ x) ^ 2) ψ φ
  --> ⊢ a ≤ 0.9999995
  obtain ⟨f,h,a⟩ := ex 46 (min e 1e-9) (by positivity)
  --> H : ∀ (ψ φ : (Fin 7 → Space) → ℝ), before.IsState ψ → after.IsState φ → … → … → a✝ ≤ …
  --> f : (Fin 7 → Space) → ℝ;  h : (At 46).IsState f
  --> a : (At 46).energy f ≤ (At 46).groundEnergy + min e 1e-9  ⊢ a✝ ≤ 0.9999995
  obtain ⟨g,k,b⟩ := ex 47 (min e 1e-9) (by positivity)
  --> g : (Fin 7 → Space) → ℝ;  k : (At 47).IsState g
  --> b : (At 47).energy g ≤ (At 47).groundEnergy + min e 1e-9
  rw [add_min,le_min_iff] at a b
  --> a : (At 46).energy f ≤ (At 46).groundEnergy + e ∧ (At 46).energy f ≤ (At 46).groundEnergy + 1e-9
  --> b : (At 47).energy g ≤ (At 47).groundEnergy + e ∧ (At 47).energy g ≤ (At 47).groundEnergy + 1e-9
  exact (H f g h k a.1 b.1).trans (key h k a.2 b.2)
end
theorem main : Facts → Claim (0) ∧ ¬Claim (0.9999995001) :=
  fun _ => ⟨fin.1,fun h => by unfold Claim at h; /-> h : 0.9999995001 ≤ quantity  ⊢ False -/ linarith [fin.2]⟩
end
```
